# LiBSi near the united atom: bounds proved in Lean

## Problem

I want rigorous lower and upper bounds on the amount by which the electrons' ground-state energy in LiBSi exceeds that in its united atom, Ti, in hartree. The nuclei are caught in a close collision, and span only about 0.034 bohr. In the united atom they are merged into one of charge 22. Both systems have 22 electrons. The Hamiltonian is the nonrelativistic Coulomb one, with fixed point nuclei, and their repulsion is left out. The Lean file below gives their positions in bohr. Each energy is the infimum over states of every spin.

## Result

The exact value is between 0 and 101.9098.

## The claim in Lean 4

```lean
import Mathlib

open MeasureTheory

abbrev Space := EuclideanSpace ℝ (Fin 3)

/-- `N` quantum particles: their masses, their potential energy, and a condition on their wave function. -/
structure Particles (N : ℕ) where
  mass : Fin N → ℝ
  potential : (Fin N → Space) → ℝ
  Allowed : ((Fin N → Space) → ℝ) → Prop

def Particles.IsState {N : ℕ} (S : Particles N) (ψ : (Fin N → Space) → ℝ) : Prop :=
  ContDiff ℝ (⊤ : ℕ∞) ψ ∧ HasCompactSupport ψ ∧ S.Allowed ψ ∧ ∫ x, ψ x ^ 2 = 1

noncomputable def kinetic {N : ℕ} (mass : Fin N → ℝ) (ψ : (Fin N → Space) → ℝ)
    (x : Fin N → Space) : ℝ :=
  ∑ i, ∑ k, fderiv ℝ ψ x (Pi.single i (EuclideanSpace.single k 1)) ^ 2 / (2 * mass i)

noncomputable def Particles.energy {N : ℕ} (S : Particles N) (ψ : (Fin N → Space) → ℝ) : ℝ :=
  ∫ x, (kinetic S.mass ψ x + S.potential x * ψ x ^ 2)

noncomputable def Particles.groundEnergy {N : ℕ} (S : Particles N) : ℝ :=
  sInf (S.energy '' {ψ | S.IsState ψ})

/-- The Pauli principle for electrons, of which the first `up` have spin up and the rest spin down. -/
def Pauli {N : ℕ} (up : ℕ) (ψ : (Fin N → Space) → ℝ) : Prop :=
  ∀ i j : Fin N, i ≠ j → (i.val < up ↔ j.val < up) → ∀ x, ψ (x ∘ Equiv.swap i j) = -ψ x

/-- The Coulomb energy of electrons at `x`, among nuclei given as (charge, position). -/
noncomputable def coulomb {N : ℕ} (nuclei : List (ℝ × Space)) (x : Fin N → Space) : ℝ :=
  ∑ i, ((∑ j ∈ Finset.Iio i, 1 / ‖x i - x j‖) - (nuclei.map fun n => n.1 / ‖x i - n.2‖).sum)

/-- The Coulomb repulsion of the nuclei, with each pair counted once. -/
noncomputable def nuclearRepulsion : List (ℝ × Space) → ℝ
  | [] => 0
  | n :: rest => (rest.map fun m => n.1 * m.1 / ‖n.2 - m.2‖).sum + nuclearRepulsion rest

/-- `N` electrons, `up` of them with spin up, among fixed nuclei. -/
noncomputable def molecule (N up : ℕ) (nuclei : List (ℝ × Space)) : Particles N where
  mass _ := 1
  potential x := coulomb nuclei x + nuclearRepulsion nuclei
  Allowed := Pauli up

/-- The same particles, with a further condition on their wave function. -/
def Particles.restrict {N : ℕ} (S : Particles N) (P : ((Fin N → Space) → ℝ) → Prop) : Particles N :=
  { S with Allowed := fun ψ => S.Allowed ψ ∧ P ψ }

/-- The same particles, with `V` added to their potential energy. -/
def Particles.perturb {N : ℕ} (S : Particles N) (V : (Fin N → Space) → ℝ) : Particles N :=
  { S with potential := fun x => S.potential x + V x }

/-- The energy levels, by the min-max principle. They are counted from 0, with multiplicity. -/
noncomputable def Particles.level {N : ℕ} (S : Particles N) (k : ℕ) : ℝ :=
  sInf {E | ∃ ψ : Fin (k + 1) → (Fin N → Space) → ℝ, ∀ c : Fin (k + 1) → ℝ, ∑ a, c a ^ 2 = 1 →
    S.IsState (∑ a, c a • ψ a) ∧ S.energy (∑ a, c a • ψ a) ≤ E}

noncomputable def mean {N : ℕ} (f ψ : (Fin N → Space) → ℝ) : ℝ :=
  ∫ x, f x * ψ x ^ 2

/-- The value of `A` in the ground state, or its least value if there are several: the lower limit of
`A ψ` as the energy of `ψ` tends to the lowest. -/
noncomputable def Particles.groundValue {N : ℕ} (S : Particles N) (A : ((Fin N → Space) → ℝ) → ℝ) : ℝ :=
  sSup {a | ∃ ε > 0, ∀ ψ, S.IsState ψ → S.energy ψ ≤ S.groundEnergy + ε → a ≤ A ψ}

noncomputable def nuclei : List (ℝ × Space) :=
  [(3, !₂[0, 0, 0.02]), (14, !₂[0, 0, 0.0008]), (5, !₂[0, 0, -0.0142])]

noncomputable def united : List (ℝ × Space) :=
  [(22, !₂[0, 0, 0])]

noncomputable def quantity : ℝ :=
  (molecule 22 11 nuclei).groundEnergy - nuclearRepulsion nuclei
    - (molecule 22 11 united).groundEnergy

def Claim (bound : ℝ) : Prop :=
  bound ≤ quantity
```

No numerical facts are assumed, so `Facts` below is just `True`.

## Proof

Comments that start with `-->` or `/->` are Lean's own output: what is new in the first goal and its hypotheses before the next tactic, apart from very long entries. In them, … is a subterm that hasn't changed since that goal or hypothesis was last shown.

```lean
-- Left out here: 1196 repetitive declarations (Config, unit, unitOf, …, newton_shells).
section
noncomputable section
namespace W
open QM Set
def p (s:ℝ) := (273*s^7/250000 + 5799*s^6/200000 - 21629*s^5/500000 - 9137*s^4/1000000 - 113089*s^3/1000000 - 177777*s^2/1000000 - 23393*s/100000 + 309419/200000:ℝ)
def d (s:ℝ) := (1911*s^6/250000 + 17397*s^5/100000 - 21629*s^4/100000 - 9137*s^3/250000 - 339267*s^2/1000000 - 177777*s/500000 - 23393/100000:ℝ)
lemma hp (s) : HasDerivAt p (d s) s := by
  have h : DifferentiableAt ℝ p s := by unfold p; /-> ⊢ DifferentiableAt ℝ (fun s => 273 * s ^ 7 / 250000 + 5799 * s ^ 6 / 200000 - 21629 * s ^ 5 / 500000 - 9137 * s ^ 4 / 1000000 - 113089 * s ^ 3 / 1000000 - 177777 * s ^ 2 / 1000000 - 23393 * s / 100000 + 309419 / 200000) s -/ fun_prop
  refine h.hasDerivAt.congr_deriv ?_
  --> ⊢ deriv p s = d s
  unfold p d
  --> ⊢ deriv (fun s => 273 * s ^ 7 / 250000 + 5799 * s ^ 6 / 200000 - 21629 * s ^ 5 / 500000 - 9137 * s ^ 4 / 1000000 - 113089 * s ^ 3 / 1000000 - 177777 * s ^ 2 / 1000000 - 23393 * s / 100000 + 309419 / 200000) s = 1911 * s ^ 6 / 250000 + 17397 * s ^ 5 / 100000 - 21629 * s ^ 4 / 100000 - 9137 * s ^ 3 / 250000 - 339267 * s ^ 2 / 1000000 - 177777 * s / 500000 - 23393 / 100000
  simp (disch := fun_prop) only [deriv_fun_add,deriv_fun_sub,deriv_div_const,deriv_fun_mul,deriv_fun_pow,deriv_const,deriv_id'']
  --> ⊢ (0 * s ^ 7 + 273 * (↑7 * s ^ (7 - 1) * 1)) / 250000 + (0 * s ^ 6 + 5799 * (↑6 * s ^ (6 - 1) * 1)) / 200000 - (0 * s ^ 5 + 21629 * (↑5 * s ^ (5 - 1) * 1)) / 500000 - (0 * s ^ 4 + 9137 * (↑4 * s ^ (4 - 1) * 1)) / 1000000 - (0 * s ^ 3 + 113089 * (↑3 * s ^ (3 - 1) * 1)) / 1000000 - (0 * s ^ 2 + 177777 * (↑2 * s ^ (2 - 1) * 1)) / 1000000 - deriv (HMul.hMul 23393) s / 100000 + 0 / 200000 = …
  norm_num
  --> ⊢ 273 * (7 * s ^ 6) / 250000 + 5799 * (6 * s ^ 5) / 200000 - 21629 * (5 * s ^ 4) / 500000 - 9137 * (4 * s ^ 3) / 1000000 - 113089 * (3 * s ^ 2) / 1000000 - 177777 * (2 * s) / 1000000 = …
  ring
lemma pp (s:ℝ) (h:0 ≤ s) (k:s≤1) : 0≤2*p s+s*d s-s*p s^2- (3093551/1000000:ℝ)*(1-s) := by
  obtain ⟨u,hu,e⟩ : ∃u,0≤u ∧ u=1-s := ⟨_,by linarith,rfl⟩
  have : 0≤ (24999919*s^18/1000000000000 + 51998173*s^17*u/1000000000000 + 11562142557*s^16*u^2/1000000000000 + 99673326811*s^15*u^3/1000000000000 + 216843452691*s^14*u^4/500000000000 + 685409484043*s^13*u^5/500000000000 + 222045325497*s^12*u^6/62500000000 + 3718832779803*s^11*u^7/500000000000 + 12105871761111*s^10*u^8/1000000000000 + 15157328407557*s^9*u^9/1000000000000 + 14793618242593*s^8*u^10/1000000000000 + 11517601354147*s^7*u^11/1000000000000 + 7272700121027*s^6*u^12/1000000000000 + 3698178011571*s^5*u^13/1000000000000 + 36431528341*s^4*u^14/25000000000 + 41788173053*s^3*u^15/100000000000 + 3234796131*s^2*u^16/40000000000 + 390402439*s*u^17/40000000000 + 639*u^18/1000000:ℝ) := by positivity
  refine this.trans_eq ?_
  rw [e,p,d]; ring
lemma wi {f g:Space→ℝ} (a:ℝ) (hf:Weight f) (hg:Weight g) : Weight fun x=>if ‖x-0‖≤a then f x else g x := by
  have k (s:Set Space) (m:MeasurableSet s) (f:Space→ℝ) (h:Weight f) : Weight (s.indicator f) := by
    obtain ⟨n,h⟩ := h
    --> n : ℕ;  h : Integrable (fun x => f x / (1 + ‖x‖) ^ n) volume
    refine ⟨n,(h.indicator m).congr (.of_forall fun x=>?_)⟩
    --> x : Space
    --> ⊢ s.indicator (fun x => f x / (1 + ‖x‖) ^ n) x = (fun x => s.indicator f x / (1 + ‖x‖) ^ n) x
    by_cases e:x∈s <;> simp [e]
  have m : MeasurableSet {x:Space|‖x-0‖≤a} := measurableSet_le (by fun_prop) (by fun_prop)
  convert (k _ m f hf).add (k _ m.compl g hg) using 2 with x
  --> x : Space
  --> ⊢ (if ‖x - 0‖ ≤ a then f x else g x) = {x | ‖x - 0‖ ≤ a}.indicator f x + {x | ‖x - 0‖ ≤ a}ᶜ.indicator g x
  by_cases e:‖x‖≤a <;> simp [indicator,e]
lemma one {u:Space→ℝ} (hu:Test u) (a:ℝ) (ha:0<a) (w:Weight fun x:Space=>1/max a ‖x‖) :
    ∫x, ((3093551/1000000:ℝ)/a*(1/‖x-0‖-1/max a ‖x‖))*u x^2 ≤ ∫x,1*gradSq u x := by
  refine barta_radial (C:={a}) (g:=fun r=>if r≤a then p (r/a)/a else p 1/r) (g':=fun r=>if r≤a then d (r/a)/a^2 else -p 1/r^2) hu 0 (by simp) ?_ ?_ ?_ ?_ (by fun_prop) (by fun_prop) ?_
  --> ⊢ ContinuousOn (fun r => if r ≤ a then p (r / a) / a else p 1 / r) (Ioi 0)
  · apply ContinuousOn.if
    --> ⊢ ∀ a_1 ∈ Ioi 0 ∩ frontier {a_2 | a_2 ≤ a}, p (a_1 / a) / a = p 1 / a_1
    · intro r h
      --> r : ℝ;  h : r ∈ Ioi 0 ∩ frontier {a_1 | a_1 ≤ a}  ⊢ p (r / a) / a = p 1 / r
      have : r=a := frontier_le_subset_eq continuous_id continuous_const h.2
      simp [this,ha.ne']
    --> ⊢ ContinuousOn (fun a_1 => p (a_1 / a) / a) (Ioi 0 ∩ closure {a_1 | a_1 ≤ a})
    · unfold p; /-> ⊢ ContinuousOn (fun a_1 => (273 * (a_1 / a) ^ 7 / 250000 + 5799 * (a_1 / a) ^ 6 / 200000 - 21629 * (a_1 / a) ^ 5 / 500000 - 9137 * (a_1 / a) ^ 4 / 1000000 - 113089 * (a_1 / a) ^ 3 / 1000000 - 177777 * (a_1 / a) ^ 2 / 1000000 - 23393 * (a_1 / a) / 100000 + 309419 / 200000) / a) (Ioi 0 ∩ closure {a_1 | a_1 ≤ a}) -/ fun_prop
    --> ⊢ ContinuousOn (HDiv.hDiv (p 1)) (Ioi 0 ∩ closure {a_1 | ¬a_1 ≤ a})
    · exact continuousOn_const.div continuousOn_id fun x h=>ne_of_gt h.1
  --> ⊢ ∀ r > 0, r ∉ {a} → HasDerivAt (fun r => if r ≤ a then p (r / a) / a else p 1 / r) (if r ≤ a then d (r / a) / a ^ 2 else -p 1 / r ^ 2) r
  · intro r hr h
    --> r : ℝ;  hr : r > 0;  h : r ∉ {a}
    rcases lt_or_gt_of_ne (show r≠a from h) with h|h
    --> h : r < a
    · rw [if_pos h.le]
      --> ⊢ HasDerivAt (fun r => if r ≤ a then p (r / a) / a else p 1 / r) (d (r / a) / a ^ 2) r
      refine ((((hp _).comp r ((hasDerivAt_id' r).div_const a)).div_const a).congr_deriv (by ring)).congr_of_eventuallyEq ?_
      --> ⊢ (fun r => if r ≤ a then p (r / a) / a else p 1 / r) =ᶠ[nhds r] fun x => (p ∘ fun x => x / a) x / a
      filter_upwards [gt_mem_nhds h] with x h
      --> x : ℝ;  h : x < a  ⊢ (if x ≤ a then p (x / a) / a else p 1 / x) = (p ∘ fun x => x / a) x / a
      simp [h.le]
    --> h : a < r
    · rw [if_neg h.not_ge]
      --> ⊢ HasDerivAt (fun r => if r ≤ a then p (r / a) / a else p 1 / r) (-p 1 / r ^ 2) r
      refine (((hasDerivAt_const r (p 1)).div (hasDerivAt_id' r) hr.ne').congr_deriv (by ring)).congr_of_eventuallyEq ?_
      --> ⊢ (fun r => if r ≤ a then p (r / a) / a else p 1 / r) =ᶠ[nhds r] (fun x => p 1) / fun x => x
      filter_upwards [lt_mem_nhds h] with x h
      --> x : ℝ;  h : a < x  ⊢ (if x ≤ a then p (x / a) / a else p 1 / x) = ((fun x => p 1) / fun x => x) x
      simp [h.not_ge]
  --> ⊢ Weight fun x => (if ‖x - 0‖ ≤ a then p (‖x - 0‖ / a) / a else p 1 / ‖x - 0‖) / ‖x - 0‖
  · simp only [ite_div]
    --> ⊢ Weight fun x => if ‖x - 0‖ ≤ a then p (‖x - 0‖ / a) / a / ‖x - 0‖ else p 1 / ‖x - 0‖ / ‖x - 0‖
    apply wi
    --> ⊢ Weight fun x => p (‖x - 0‖ / a) / a / ‖x - 0‖
    · unfold p; /-> ⊢ Weight fun x => (273 * (‖x - 0‖ / a) ^ 7 / 250000 + 5799 * (‖x - 0‖ / a) ^ 6 / 200000 - 21629 * (‖x - 0‖ / a) ^ 5 / 500000 - 9137 * (‖x - 0‖ / a) ^ 4 / 1000000 - 113089 * (‖x - 0‖ / a) ^ 3 / 1000000 - 177777 * (‖x - 0‖ / a) ^ 2 / 1000000 - 23393 * (‖x - 0‖ / a) / 100000 + 309419 / 200000) / a / ‖x - 0‖ -/ fun_prop
    --> ⊢ Weight fun x => p 1 / ‖x - 0‖ / ‖x - 0‖
    · simp only [div_div,←sq]; /-> ⊢ Weight fun x => p 1 / ‖x - 0‖ ^ 2 -/ fun_prop
  --> ⊢ Weight fun x => if ‖x - 0‖ ≤ a then d (‖x - 0‖ / a) / a ^ 2 else -p 1 / ‖x - 0‖ ^ 2
  · apply wi
    --> ⊢ Weight fun x => d (‖x - 0‖ / a) / a ^ 2
    · unfold d; /-> ⊢ Weight fun x => (1911 * (‖x - 0‖ / a) ^ 6 / 250000 + 17397 * (‖x - 0‖ / a) ^ 5 / 100000 - 21629 * (‖x - 0‖ / a) ^ 4 / 100000 - 9137 * (‖x - 0‖ / a) ^ 3 / 250000 - 339267 * (‖x - 0‖ / a) ^ 2 / 1000000 - 177777 * (‖x - 0‖ / a) / 500000 - 23393 / 100000) / a ^ 2 -/ fun_prop
    --> ⊢ Weight fun x => -p 1 / ‖x - 0‖ ^ 2
    · fun_prop
  --> ⊢ ∀ (x : Space), ∀ r > 0, ‖x - 0‖ = r → 0 ≤ 1 ∧ (1 = 0 → (if r ≤ a then p (r / a) / a else p 1 / r) = 0) ∧ … ≤ (if r ≤ a then d (r / a) / a ^ 2 else -p 1 / r ^ 2) + (2 * if r ≤ a then p (r / a) / a else p 1 / r) / r - (if r ≤ a then p (r / a) / a else p 1 / r) ^ 2 / 1
  intro x r hr e
  --> x : Space;  r : ℝ;  hr : r > 0;  e : ‖x - 0‖ = r
  rw [sub_zero] at *
  --> e : ‖x‖ = r  ⊢ 0 ≤ 1 ∧ … ∧ 3093551 / 1000000 / a * (1 / ‖x‖ - 1 / max a ‖x‖) ≤ …
  refine ⟨by simp,by simp,?_⟩
  --> ⊢ 3093551 / 1000000 / a * (1 / ‖x‖ - 1 / max a ‖x‖) ≤ (if r ≤ a then d (r / a) / a ^ 2 else -p 1 / r ^ 2) + (2 * if r ≤ a then p (r / a) / a else p 1 / r) / r - (if r ≤ a then p (r / a) / a else p 1 / r) ^ 2 / 1
  rw [e]
  --> ⊢ 3093551 / 1000000 / a * (1 / r - 1 / max a r) ≤ …
  split_ifs with h
  --> h : r ≤ a  ⊢ … ≤ d (r / a) / a ^ 2 + 2 * (p (r / a) / a) / r - (p (r / a) / a) ^ 2 / 1
  · rw [max_eq_left h,←sub_nonneg]
    --> ⊢ 0 ≤ … - 3093551 / 1000000 / a * (1 / r - 1 / a)
    refine (div_nonneg (pp (r/a) (by positivity) ((div_le_one ha).2 h)) (mul_pos ha hr).le).trans_eq ?_
    --> ⊢ (2 * p (r / a) + r / a * d (r / a) - r / a * p (r / a) ^ 2 - 3093551 / 1000000 * (1 - r / a)) / (a * r) = …
    field_simp; /-> ⊢ (2 * a * p (r / a) + r * d (r / a) - r * p (r / a) ^ 2) * 1000000 - 3093551 * (a - r) = 1000000 * (r * d (r / a) + 2 * a * p (r / a) - r * p (r / a) ^ 2) - 3093551 * (a - r) -/ ring
  --> h : ¬r ≤ a
  --> ⊢ 3093551 / 1000000 / a * (1 / r - 1 / max a r) ≤ -p 1 / r ^ 2 + 2 * (p 1 / r) / r - (p 1 / r) ^ 2 / 1
  · rw [max_eq_right (by linarith),sub_self,mul_zero]
    --> ⊢ 0 ≤ -p 1 / r ^ 2 + 2 * (p 1 / r) / r - (p 1 / r) ^ 2 / 1
    refine (div_nonneg (show 0≤p 1-p 1^2 by norm_num [p]) (sq_nonneg r)).trans_eq (by ring)
lemma wm (a:ℝ) (h:0<a) : Slow fun x:Space=>1/max a ‖x‖ := by
  refine ⟨by fun_prop,?_⟩
  --> ⊢ ∃ C n, ∀ (x : Space), |1 / max a ‖x‖| ≤ C * (1 + ‖x‖) ^ n
  have k (x:Space) : |max a ‖x‖|⁻¹≤a⁻¹ := inv_anti₀ h ((le_max_left _ _).trans (le_abs_self _))
  first | exact ⟨0,a⁻¹,by simpa using k⟩ | exact ⟨a⁻¹,0,by simpa using k⟩
def sh : Set Space := {y|‖y‖∈Icc (921041/1000000:ℝ) (460521/500000:ℝ)}
lemma ms : MeasurableSet sh := measurable_norm measurableSet_Icc
def μ := volume.restrict sh
instance : IsFiniteMeasure μ := isFiniteMeasure_restrict.2 (ne_of_lt ((measure_mono (show sh⊆Metric.closedBall 0 (460521/500000:ℝ) from fun y h=>by simpa using h.2)).trans_lt measure_closedBall_lt_top))
def M := μ.real univ
lemma mp : 0<M := by
  refine ENNReal.toReal_pos (ne_of_gt ?_) (measure_ne_top _ _)
  --> ⊢ 0 < μ univ
  rw [μ,Measure.restrict_apply_univ]
  --> ⊢ 0 < volume sh
  obtain ⟨y,h⟩ := exists_norm_eq Space (show 0≤((921041/1000000:ℝ)+ (460521/500000:ℝ))/2 by norm_num)
  --> y : Space;  h : ‖y‖ = (921041 / 1000000 + 460521 / 500000) / 2
  exact ((isOpen_Ioo.preimage continuous_norm).measure_pos volume ⟨y,show ‖y‖∈Ioo (921041/1000000:ℝ) (460521/500000:ℝ) by rw [h];norm_num⟩).trans_le (measure_mono fun y h=>⟨h.1.le,h.2.le⟩)
lemma newt (x:Space) : M/max (460521/500000:ℝ) ‖x‖≤∫y,1/‖y-x‖ ∂μ := by
  let ρ : ℝ→ℝ := (Icc (921041/1000000:ℝ) (460521/500000:ℝ)).indicator 1
  have m : Measurable ρ := measurable_const.indicator measurableSet_Icc
  have r : Rapid fun y:Space=>ρ ‖y-0‖ := by
    refine ⟨by fun_prop,fun n=>⟨(1+ (460521/500000:ℝ))^n,fun y=>?_⟩⟩
    --> n : ℕ;  y : Space  ⊢ (1 + ‖y‖) ^ n * |ρ ‖y - 0‖| ≤ (1 + 460521 / 500000) ^ n
    simp only [ρ,indicator,sub_zero]
    --> ⊢ (1 + ‖y‖) ^ n * |if ‖y‖ ∈ Icc (921041 / 1000000) (460521 / 500000) then 1 ‖y‖ else 0| ≤ (1 + 460521 / 500000) ^ n
    split_ifs with h
    --> h : ‖y‖ ∈ Icc (921041 / 1000000) (460521 / 500000)
    --> ⊢ (1 + ‖y‖) ^ n * |1 ‖y‖| ≤ (1 + 460521 / 500000) ^ n
    · simp only [Pi.one_apply,abs_one,mul_one]; gcongr; /-> ⊢ ‖y‖ ≤ 460521 / 500000 -/ exact h.2
    --> h : ‖y‖ ∉ Icc (921041 / 1000000) (460521 / 500000)  ⊢ (1 + ‖y‖) ^ n * |0| ≤ (1 + 460521 / 500000) ^ n
    · simp; /-> ⊢ 0 ≤ (1 + 460521 / 500000) ^ n -/ positivity
  have i : Integrable fun y:Space=>ρ ‖y-0‖/‖y-x‖ := (show ∀f:Space→ℝ,Rapid f→Integrable fun y=>f y/‖y-x‖ from fun f h=>by fun_prop) _ r
  have e (f:Space→ℝ) : ∫y,1/f y ∂μ=∫y,ρ ‖y-0‖/f y := by
    rw [μ,←integral_indicator ms]; congr 1; ext y
    --> y : Space  ⊢ sh.indicator (fun y => 1 / f y) y = ρ ‖y - 0‖ / f y
    simp [ρ,indicator,sh,ite_div]
  have k := (Transforms.radial 0 (fun r=>ρ r/max r ‖x-0‖) (by fun_prop)).integral
  --> k : ∫ (x_1 : Space), ρ ‖x_1 - 0‖ / max ‖x_1 - 0‖ ‖x - 0‖ = ∫ (p : ℝ) in Ioi 0, 4 * Real.pi * p ^ 2 * (ρ p / max p ‖x - 0‖)
  simp only [←mul_div_assoc] at k
  --> k : … = ∫ (p : ℝ) in Ioi 0, 4 * Real.pi * p ^ 2 * ρ p / max p ‖x - 0‖
  rw [e,newton_shells m 0 x i,←k,←e]
  --> ⊢ M / max (460521 / 500000) ‖x‖ ≤ ∫ (y : Space), 1 / max ‖y - 0‖ ‖x - 0‖ ∂μ
  simp only [sub_zero]
  --> ⊢ M / max (460521 / 500000) ‖x‖ ≤ ∫ (y : Space), 1 / max ‖y‖ ‖x‖ ∂μ
  have a : ∀ᵐy ∂μ,y∈sh := ae_restrict_mem ms
  refine le_trans (by simp [M,div_eq_mul_inv]) (integral_mono_ae (integrable_const (1/max (460521/500000:ℝ) ‖x‖)) ?_ ?_)
  --> ⊢ Integrable (fun y => 1 / max ‖y‖ ‖x‖) μ
  · refine (integrable_const (1/ (921041/1000000:ℝ))).mono' (Measurable.aestronglyMeasurable (by fun_prop)) (a.mono fun y h=>?_)
    --> y : Space;  h : y ∈ sh  ⊢ ‖1 / max ‖y‖ ‖x‖‖ ≤ 1 / (921041 / 1000000)
    rw [Real.norm_of_nonneg (by positivity)]
    --> ⊢ 1 / max ‖y‖ ‖x‖ ≤ 1 / (921041 / 1000000)
    exact one_div_le_one_div_of_le (by norm_num) (le_max_of_le_left h.1)
  --> ⊢ (fun x_1 => 1 / max (460521 / 500000) ‖x‖) ≤ᵐ[μ] fun y => 1 / max ‖y‖ ‖x‖
  · exact a.mono fun y h=>one_div_le_one_div_of_le (lt_max_of_lt_left (lt_of_lt_of_le (by norm_num) h.1)) (max_le_max h.2 le_rfl)
variable {ψ:Config 22→ℝ}
def J (ψ:Config 22→ℝ) (i:Fin 22) (c:Space) := ∫x,1/‖x i-c‖*ψ x^2
lemma avg (h:Test ψ) (z:ℝ) (hz:z≠0) (i) : Integrable (fun y=>J ψ i (z•y)) μ ∧
    M*(J ψ i 0- |z| * (460521/500000:ℝ)/ (3093551/1000000:ℝ)*∫x,gradSqOf i ψ x)≤∫y,J ψ i (z•y) ∂μ := by
  have c := h.smooth.continuous.measurable
  --> c : Measurable ψ
  have m : AEStronglyMeasurable (fun q:Space×Config 22=>1/‖q.2 i-z•q.1‖*ψ q.2^2) (μ.prod volume) := Measurable.aestronglyMeasurable (by fun_prop)
  have I := (integrable_prod_iff m).2 ⟨.of_forall fun y=>by dsimp only; fun_prop,by
    --> ⊢ Integrable (fun x => ∫ (y : Config 22), ‖1 / ‖(x, y).2 i - z • (x, y).1‖ * ψ (x, y).2 ^ 2‖) μ
    refine (integrable_const (((∫x,gradSqOf i ψ x)+∫x,ψ x^2)/2)).mono' m.norm.integral_prod_right' (.of_forall fun y=>?_)
    --> y : Space
    --> ⊢ ‖∫ (y_1 : Config 22), ‖1 / ‖(y, y_1).2 i - z • (y, y_1).1‖ * ψ (y, y_1).2 ^ 2‖‖ ≤ ((∫ (x : Config 22), gradSqOf i ψ x) + ∫ (x : Config 22), ψ x ^ 2) / 2
    rw [Real.norm_of_nonneg (by positivity)]
    --> ⊢ ∫ (y_1 : Config 22), ‖1 / ‖(y, y_1).2 i - z • (y, y_1).1‖ * ψ (y, y_1).2 ^ 2‖ ≤ ((∫ (x : Config 22), gradSqOf i ψ x) + ∫ (x : Config 22), ψ x ^ 2) / 2
    simp only [norm_mul,norm_div,norm_one,norm_pow,Real.norm_eq_abs,abs_norm,sq_abs]
    --> ⊢ ∫ (y_1 : Config 22), 1 / ‖y_1 i - z • y‖ * ψ y_1 ^ 2 ≤ …
    linarith [coulomb_nucleus_le h i (z•y) 1]⟩
  --> I : Integrable (fun q => 1 / ‖q.2 i - z • q.1‖ * ψ q.2 ^ 2) (μ.prod volume)
  refine ⟨I.integral_prod_left,?_⟩
  --> ⊢ M * (J ψ i 0 - |z| * (460521 / 500000) / (3093551 / 1000000) * ∫ (x : Config 22), gradSqOf i ψ x) ≤ ∫ (y : Space), J ψ i (z • y) ∂μ
  have ha : 0 < |z| * (460521/500000:ℝ) := by positivity
  generalize ea : |z| * (460521/500000:ℝ)=a at *
  --> a : ℝ;  ea : |z| * (460521 / 500000) = a;  ha : 0 < a
  --> ⊢ M * (J ψ i 0 - a / (3093551 / 1000000) * ∫ (x : Config 22), gradSqOf i ψ x) ≤ ∫ (y : Space), J ψ i (z • y) ∂μ
  have w := (wm a ha).weight
  --> w : Weight fun x => 1 / max a ‖x‖
  have l := (((Slice.one i).lifts_mean h.rapid (v:=fun x=>1/‖x-0‖) (by fun_prop)).sub ((Slice.one i).lifts_mean h.rapid w)).const_mul ((3093551/1000000:ℝ)/a)
  --> l : (Slice.one i).Lifts ψ (fun u => 3093551 / 1000000 / a * ((∫ (y : Space), 1 / ‖y - 0‖ * u y ^ 2) - ∫ (y : Space), 1 / max a ‖y‖ * u y ^ 2)) (3093551 / 1000000 / a * ((∫ (x : Config 22), 1 / ‖(Slice.one i).get x - 0‖ * ψ x ^ 2) - ∫ (x : Config 22), 1 / max a ‖(Slice.one i).get x‖ * ψ x ^ 2))
  have k := l.le (lifts_gradSq h i (w:=fun _=>1) (by fun_prop)) fun x=>by
    --> x : Config 22
    --> ⊢ 3093551 / 1000000 / a * ((∫ (y : Space), 1 / ‖y - 0‖ * (fun y => ψ ((Slice.one i).put x y)) y ^ 2) - ∫ (y : Space), 1 / max a ‖y‖ * (fun y => ψ ((Slice.one i).put x y)) y ^ 2) ≤ ∫ (y : Space), 1 * gradSq (fun y => ψ ((Slice.one i).put x y)) y
    have k (u:Space→ℝ) (hu:Test u) : (3093551/1000000:ℝ)/a*((∫x,1/‖x-0‖*u x^2)-∫x,1/max a ‖x‖*u x^2)≤∫x,1*gradSq u x := by
      rw [←integral_sub (by fun_prop) (by fun_prop),←integral_const_mul]
      --> ⊢ ∫ (a_1 : Space), 3093551 / 1000000 / a * (1 / ‖a_1 - 0‖ * u a_1 ^ 2 - 1 / max a ‖a_1‖ * u a_1 ^ 2) ≤ ∫ (x : Space), 1 * gradSq u x
      simpa only [mul_assoc,sub_mul] using one hu a ha w
    exact k _ ((Slice.one i).test h x)
  --> k : 3093551 / 1000000 / a * ((∫ (x : Config 22), 1 / ‖(Slice.one i).get x - 0‖ * ψ x ^ 2) - ∫ (x : Config 22), 1 / max a ‖(Slice.one i).get x‖ * ψ x ^ 2) ≤ ∫ (x : Config 22), 1 * gradSqOf i ψ x
  change (3093551/1000000:ℝ)/a*(J ψ i 0-∫x:Config 22,1/max a ‖x i‖*ψ x^2)≤_ at k
  --> k : 3093551 / 1000000 / a * (J ψ i 0 - ∫ (x : Config 22), 1 / max a ‖x i‖ * ψ x ^ 2) ≤ …
  simp only [one_mul] at k
  --> k : … ≤ ∫ (x : Config 22), gradSqOf i ψ x
  rw [div_mul_eq_mul_div,div_le_iff₀ ha] at k
  --> k : 3093551 / 1000000 * … ≤ (∫ (x : Config 22), gradSqOf i ψ x) * a
  trans M*∫x:Config 22,1/max a ‖x i‖*ψ x^2
  --> ⊢ … ≤ M * ∫ (x : Config 22), 1 / max a ‖x i‖ * ψ x ^ 2
  · exact mul_le_mul_of_nonneg_left (by linarith) mp.le
  --> ⊢ M * ∫ (x : Config 22), 1 / max a ‖x i‖ * ψ x ^ 2 ≤ ∫ (y : Space), J ψ i (z • y) ∂μ
  unfold J
  --> ⊢ … ≤ ∫ (y : Space), ∫ (x : Config 22), 1 / ‖x i - z • y‖ * ψ x ^ 2 ∂μ
  rw [integral_integral_swap I,←integral_const_mul]
  --> ⊢ ∫ (a_1 : Config 22), M * (1 / max a ‖a_1 i‖ * ψ a_1 ^ 2) ≤ ∫ (y : Config 22), ∫ (x : Space), 1 / ‖y i - z • x‖ * ψ y ^ 2 ∂μ
  have := mp
  --> this : 0 < M
  refine integral_mono_of_nonneg (.of_forall fun x=>by dsimp; positivity) I.integral_prod_right (.of_forall fun x=>?_)
  --> x : Config 22  ⊢ (fun a_1 => M * (1 / max a ‖a_1 i‖ * ψ a_1 ^ 2)) x ≤ (fun y => …) x
  dsimp only
  --> ⊢ M * (1 / max a ‖x i‖ * ψ x ^ 2) ≤ ∫ (x_1 : Space), 1 / ‖x i - z • x_1‖ * ψ x ^ 2 ∂μ
  rw [integral_mul_const,←mul_assoc]
  --> ⊢ M * (1 / max a ‖x i‖) * ψ x ^ 2 ≤ (∫ (a : Space), 1 / ‖x i - z • a‖ ∂μ) * ψ x ^ 2
  refine mul_le_mul_of_nonneg_right ?_ (sq_nonneg _)
  --> ⊢ M * (1 / max a ‖x i‖) ≤ ∫ (a : Space), 1 / ‖x i - z • a‖ ∂μ
  obtain ⟨v,e⟩ : ∃v,x i=z•v := ⟨z⁻¹•x i,by simp [hz]⟩
  simp only [e,←ea,←smul_sub,norm_smul,Real.norm_eq_abs,←mul_max_of_nonneg _ _ (abs_nonneg z),←one_div_mul_one_div,integral_const_mul,norm_sub_rev v]
  --> ⊢ M * (1 / |z| * (1 / max (460521 / 500000) ‖v‖)) ≤ 1 / |z| * ∫ (a : Space), 1 / ‖a - v‖ ∂μ
  exact le_trans (le_of_eq (by ring)) (mul_le_mul_of_nonneg_left (newt v) (by positivity))
def A (ψ:Config 22→ℝ) (c) := ∑i,J ψ i c
def K (ψ:Config 22→ℝ) := ∑i,∫x,gradSqOf i ψ x
def R (ψ:Config 22→ℝ) := ∑i:Fin 22,∫x:Config 22,(∑j∈Finset.Iio i,1/‖x i-x j‖)*ψ x^2
def V (ψ:Config 22→ℝ) (l) := ∫x,coulomb l x*ψ x^2
def E (l) := (molecule 22 11 l).groundEnergy-nuclearRepulsion l
lemma av (h:Test ψ) (z:ℝ) (hz:z≠0) : Integrable (fun y=>A ψ (z•y)) μ ∧
    M*(A ψ 0- |z| * (460521/500000:ℝ)/ (3093551/1000000:ℝ)*K ψ)≤∫y,A ψ (z•y) ∂μ := by
  refine ⟨integrable_finset_sum _ fun i _=>(avg h z hz i).1,?_⟩
  --> ⊢ M * (A ψ 0 - |z| * (460521 / 500000) / (3093551 / 1000000) * K ψ) ≤ ∫ (y : Space), A ψ (z • y) ∂μ
  unfold A K
  --> ⊢ M * (∑ i, J ψ i 0 - … * ∑ i, ∫ (x : Config 22), gradSqOf i ψ x) ≤ ∫ (y : Space), ∑ i, J ψ i (z • y) ∂μ
  rw [integral_finsetSum _ fun i _=>(avg h z hz i).1,Finset.mul_sum,←Finset.sum_sub_distrib,Finset.mul_sum]
  --> ⊢ ∑ i, M * (J ψ i 0 - … * ∫ (x : Config 22), gradSqOf i ψ x) ≤ ∑ i, ∫ (a : Space), J ψ i (z • a) ∂μ
  exact Finset.sum_le_sum fun i _=>(avg h z hz i).2
lemma en (h:Test ψ) (l) : (molecule 22 11 l).energy ψ=K ψ/2+V ψ l+nuclearRepulsion l*∫x,ψ x^2 := by
  simp only [Particles.energy,kinetic_eq,molecule,mul_one,add_mul,K,V]
  --> ⊢ ∫ (x : Fin 22 → Space), ∑ x_1, gradSqOf x_1 ψ x / 2 + (coulomb l x * ψ x ^ 2 + nuclearRepulsion l * ψ x ^ 2) = ((∑ i, ∫ (x : Config 22), gradSqOf i ψ x) / 2 + ∫ (x : Fin 22 → Space), coulomb l x * ψ x ^ 2) + …
  simp (disch:=fun_prop) only [integral_add,integral_finsetSum,integral_div,integral_const_mul,Finset.sum_div,add_assoc]
lemma v3 (h:Test ψ) (a b c u v w) : V ψ [(a,u),(b,v),(c,w)]=R ψ-(a*A ψ u+(b*A ψ v+c*A ψ w)) := by
  simp only [V,coulomb,List.map,List.sum_cons,List.sum_nil,add_zero,Finset.sum_mul Finset.univ,sub_mul,add_mul,div_eq_mul_one_div a,div_eq_mul_one_div b,div_eq_mul_one_div c,mul_assoc]
  --> ⊢ ∫ (x : Fin 22 → Space), ∑ x_1, ((∑ j < x_1, 1 / ‖x x_1 - x j‖) * ψ x ^ 2 - (a * (1 / ‖x x_1 - u‖ * ψ x ^ 2) + (b * (1 / ‖x x_1 - v‖ * ψ x ^ 2) + c * (1 / ‖x x_1 - w‖ * ψ x ^ 2)))) = …
  simp (disch:=fun_prop) only [integral_finsetSum,integral_sub,integral_add,integral_const_mul]
  --> ⊢ ∑ x, ((∫ (a : Fin 22 → Space), (∑ j < x, 1 / ‖a x - a j‖) * ψ a ^ 2) - ((a * ∫ (a : Fin 22 → Space), 1 / ‖a x - u‖ * ψ a ^ 2) + ((b * ∫ (a : Fin 22 → Space), 1 / ‖a x - v‖ * ψ a ^ 2) + c * ∫ (a : Fin 22 → Space), 1 / ‖a x - w‖ * ψ a ^ 2))) = …
  simp only [R,A,J,Finset.sum_sub_distrib,Finset.sum_add_distrib,Finset.mul_sum]
lemma v1 (h:Test ψ) (u) : V ψ [(22,u)]=R ψ-22*A ψ u := by
  simpa [V,coulomb] using v3 h 22 0 0 u 0 0
lemma sim (h:Test ψ) (P:Pauli 11 ψ) (n:∫x,ψ x^2=1) (l) (Q:Space≃ₗᵢ[ℝ]Space) (a:Space) (t:ℝ) (ht:0<t) :
    E l≤t^2*K ψ/2+t*V ψ (l.map fun n=>(n.1,t•Q n.2+a)) := by
  obtain ⟨-,b,c⟩ := similarity Q a ht ψ
  --> b : Test ψ → Test fun x => ψ fun i => t • Q (x i) + a
  --> c : ∀ (j : Fin 22) (x : Config 22), gradSqOf j (fun x => ψ fun i => t • Q (x i) + a) x = t ^ 2 * gradSqOf j ψ fun i => t • Q (x i) + a
  have k := (regular_molecule 22 11 l).le_groundEnergy_iff.1 le_rfl _ (b h) (by simpa [molecule] using (pauli_similarity Q a ht 11 ψ 1 one_pos).2 P)
  --> k : (molecule 22 11 l).groundEnergy * ∫ (x : Fin 22 → Space), (ψ fun i => t • Q (x i) + a) ^ 2 ≤ (molecule 22 11 l).energy fun x => ψ fun i => t • Q (x i) + a
  have s (f:Config 22→ℝ) := (similarity Q a ht f).1
  --> s : ∀ (f : Config 22 → ℝ), (∫ (x : Config 22), f fun i => t • Q (x i) + a) = (∫ (x : Config 22), f x) / t ^ (22 * 3)
  have d (z:ℝ) (u v:Space) : t*(z/‖t•Q u+a-(t•Q v+a)‖)=z/‖u-v‖ := by
    rw [add_sub_add_right_eq_sub,←smul_sub,←map_sub,norm_smul,Q.norm_map,Real.norm_of_nonneg ht.le,←mul_div_assoc,mul_div_mul_left _ _ ht.ne']
  have e (x:Config 22) : coulomb l x=t*coulomb (l.map fun n=>(n.1,t•Q n.2+a)) fun i=>t•Q (x i)+a := by
    simp only [coulomb,Finset.mul_sum,mul_sub,List.map_map,←List.sum_map_mul_left,Function.comp_def,d]
  rw [en (b h)] at k
  --> k : … ≤ (K fun x => ψ fun i => t • Q (x i) + a) / 2 + V (fun x => ψ fun i => t • Q (x i) + a) l + nuclearRepulsion l * ∫ (x : Config 22), (ψ fun i => t • Q (x i) + a) ^ 2
  simp only [K,V,c,e,mul_assoc,integral_const_mul,s (gradSqOf _ ψ),←Finset.mul_sum,←Finset.sum_div] at k
  --> k : … ≤ (t ^ 2 * ((∑ i, ∫ (x : Config 22), gradSqOf i ψ x) / t ^ (22 * 3)) / 2 + t * ∫ (a_1 : Fin 22 → Space), (coulomb (List.map (fun n => (n.1, t • Q n.2 + a)) l) fun i => t • Q (a_1 i) + a) * (ψ fun i => t • Q (a_1 i) + a) ^ 2) + …
  rw [s (fun x=>ψ x^2),s (fun x=>coulomb _ x*ψ x^2),n] at k
  --> k : (molecule 22 11 l).groundEnergy * (1 / t ^ (22 * 3)) ≤ … + t * ((∫ (x : Config 22), coulomb … x * ψ x ^ 2) / t ^ (22 * 3)) + nuclearRepulsion l * (1 / t ^ (22 * 3))
  apply (div_le_div_iff_of_pos_right (pow_pos ht (22*3))).1
  --> ⊢ E l / t ^ (22 * 3) ≤ (t ^ 2 * K ψ / 2 + t * V ψ (List.map (fun n => (n.1, t • Q n.2 + a)) l)) / t ^ (22 * 3)
  unfold E K V
  --> ⊢ ((molecule 22 11 l).groundEnergy - nuclearRepulsion l) / t ^ (22 * 3) ≤ ((t ^ 2 * ∑ i, ∫ (x : Config 22), gradSqOf i ψ x) / 2 + t * ∫ (x : Fin 22 → Space), coulomb … x * ψ x ^ 2) / t ^ (22 * 3)
  linear_combination k
lemma zz : (!₂[0,0,0]:Space)=0 := by ext i; fin_cases i <;> rfl
lemma eu : E united=(molecule 22 11 united).groundEnergy := by simp [E,united,nuclearRepulsion]
lemma low (l) (e:ℝ) (k:∀ψ:Config 22→ℝ,Test ψ→Pauli 11 ψ→∫x,ψ x^2=1→e≤K ψ/2+V ψ l) : e≤E l := by
  rw [E,le_sub_iff_add_le,(regular_molecule _ _ _).le_groundEnergy_iff_states]
  --> ⊢ ∀ (ψ : (Fin 22 → Space) → ℝ), (molecule 22 11 l).IsState ψ → e + nuclearRepulsion l ≤ (molecule 22 11 l).energy ψ
  rintro ψ ⟨a,b,c,d⟩
  --> ψ : (Fin 22 → Space) → ℝ;  a : ContDiff ℝ (↑⊤) ψ;  b : HasCompactSupport ψ
  --> c : (molecule 22 11 l).Allowed ψ;  d : ∫ (x : Fin 22 → Space), ψ x ^ 2 = 1
  rw [en ⟨a,b⟩,d]; /-> ⊢ e + nuclearRepulsion l ≤ K ψ / 2 + V ψ l + nuclearRepulsion l * 1 -/ linarith [k ψ ⟨a,b⟩ c d]
lemma lo : E united≤E nuclei := low _ _ fun ψ h P n=>by
  --> ⊢ E united ≤ K ψ / 2 + V ψ nuclei
  have k (a) : E united≤K ψ/2+(R ψ-22*A ψ a) := by
    simpa [united,v1 h,zz] using sim h P n united (.refl _ _) a 1 one_pos
  rw [nuclei,v3 h]
  --> ⊢ E united ≤ K ψ / 2 + (R ψ - (3 * A ψ !₂[0, 0, 2e-2] + (14 * A ψ !₂[0, 0, 8e-4] + 5 * A ψ !₂[0, 0, -142e-4])))
  linarith [k !₂[0,0,0.02],k !₂[0,0,0.0008],k !₂[0,0,-0.0142]]
lemma bare : -3872/3≤E united := low _ _ fun ψ h P n=>by
  --> ⊢ -3872 / 3 ≤ K ψ / 2 + V ψ united
  have z : (0:ℝ)<22 := by norm_num
  have k (s) := filling_squares (t:=hydrogenShells 2) (w:=fun q=>bohrLevel 22 2-bohrLevel 22 (q.2.2+q.1)) (f:=hydrogenState 22) (e:=bohrLevel 22 2) (v:=fun x=> -22/‖x-0‖) s (by norm_num) P h (by fun_prop) (fun q m=>(trial_hydrogenState z m).rapid) (fun q m=>by
    --> s : ℕ;  q : ℕ × ℤ × ℕ;  m : q ∈ hydrogenShells 2  ⊢ 0 ≤ bohrLevel 22 2 - bohrLevel 22 (q.2.2 + q.1)
    have := (Finset.mem_filter.1 m).2.2
    --> this : q.2.2 + q.1 < 2
    generalize q.2.2+q.1=j at *
    --> j : ℕ;  this : j < 2  ⊢ 0 ≤ bohrLevel 22 2 - bohrLevel 22 j
    interval_cases j <;> norm_num [bohrLevel]) (fun u hu=>by simpa only [sub_zero,sub_le_iff_le_add] using hydrogen_shells z 0 2 hu)
  --> k : ∀ (s : ℕ), (↑(spinCount 22 11 s) * bohrLevel 22 2 - ∑ a ∈ hydrogenShells 2, (bohrLevel 22 2 - bohrLevel 22 (a.2.2 + a.1)) * ∫ (y : Space), hydrogenState 22 a y ^ 2) * ∫ (x : Config 22), ψ x ^ 2 ≤ ∑ i with spin 11 i = s, ((∫ (x : Config 22), gradSqOf i ψ x) / 2 + ∫ (x : Config 22), -22 / ‖x i - 0‖ * ψ x ^ 2)
  have e : ∑q∈hydrogenShells 2,(bohrLevel 22 2-bohrLevel 22 (q.2.2+q.1))*∫y,hydrogenState 22 q y^2=3146/9 := by
    rw [Finset.sum_congr rfl fun q m=>by rw [show ∫y,hydrogenState 22 q y^2=1 by simpa [sq] using hydrogenState_orthonormal z m m],sum_hydrogenShells]
    --> ⊢ ∑ l ∈ Finset.range 2, ∑ k ∈ Finset.range (2 * l + 1), ∑ j ∈ Finset.range (2 - l), (bohrLevel 22 2 - bohrLevel 22 ((l, ↑k - ↑l, j).2.2 + (l, ↑k - ↑l, j).1)) * 1 = 3146 / 9
    norm_num [Finset.sum_range_succ,bohrLevel]
  have k := add_spins (k 0) (k 1)
  --> k : ((↑(spinCount 22 11 0) * bohrLevel 22 2 - …) * ∫ (x : Config 22), ψ x ^ 2) + (↑(spinCount 22 11 1) * bohrLevel 22 2 - ∑ a ∈ hydrogenShells 2, (bohrLevel 22 2 - bohrLevel 22 (a.2.2 + a.1)) * ∫ (y : Space), hydrogenState 22 a y ^ 2) * ∫ (x : Config 22), ψ x ^ 2 ≤ ∑ i, …
  rw [e,n] at k
  --> k : (… - 3146 / 9) * 1 + (… - 3146 / 9) * 1 ≤ …
  simp only [div_eq_mul_one_div (-22:ℝ),mul_assoc,integral_const_mul,Finset.sum_add_distrib,←Finset.sum_div,←Finset.mul_sum] at k
  --> k : … ≤ (∑ i, ∫ (x : Config 22), gradSqOf i ψ x) / 2 + -22 * ∑ i, ∫ (a : Config 22), 1 / ‖a i - 0‖ * ψ a ^ 2
  change _≤K ψ/2+ -22*A ψ 0 at k
  --> k : … ≤ K ψ / 2 + -22 * A ψ 0
  norm_num [spinCount,bohrLevel] at k
  --> k : 22 * A ψ 0 ≤ 3872 / 3 + K ψ / 2
  have : 0≤R ψ := by unfold R; /-> ⊢ 0 ≤ ∑ i, ∫ (x : Config 22), (∑ j < i, 1 / ‖x i - x j‖) * ψ x ^ 2 -/ positivity
  rw [united,v1 h,zz]; /-> ⊢ -3872 / 3 ≤ K ψ / 2 + (R ψ - 22 * A ψ 0) -/ linarith
lemma up (e:ℝ) (H:∀t∈Icc (921041/1000000:ℝ) (460521/500000:ℝ),t*e≤E nuclei) : e≤E united := low _ _ fun ψ h P n=>by
  --> ⊢ e ≤ K ψ / 2 + V ψ united
  have k0 : 0≤K ψ := by unfold K gradSqOf; /-> ⊢ 0 ≤ ∑ i, ∫ (x : Config 22), ∑ k, pd (unitOf i k) ψ x ^ 2 -/ positivity
  have k (y) (hy:y∈sh) : 3*A ψ ((0.0192:ℝ)•y)+5*A ψ ((-0.015:ℝ)•y)≤ (460521/500000:ℝ)*K ψ/2+R ψ-14*A ψ 0-e := by
    have t : 0<‖y‖ := lt_of_lt_of_le (by norm_num) hy.1
    obtain ⟨Q,q⟩ : ∃Q:Space≃ₗᵢ[ℝ]Space,Q (QM.unit 2)=‖y‖⁻¹•y := ⟨_,Submodule.reflection_sub (by simp [QM.unit,norm_smul,t.ne'])⟩
    have f (z:ℝ) : ‖y‖•Q !₂[0,0,z]=z•y := by
      rw [show !₂[0,0,z]=z•QM.unit 2 by ext i; fin_cases i <;> simp [QM.unit],map_smul,q,smul_comm,smul_inv_smul₀ t.ne']
    have s := (H _ hy).trans (sim h P n nuclei Q ((-0.0008:ℝ)•y) _ t)
    --> s : ‖y‖ * e ≤ ‖y‖ ^ 2 * K ψ / 2 + ‖y‖ * V ψ (List.map (fun n => (n.1, ‖y‖ • Q n.2 + -8e-4 • y)) nuclei)
    simp only [nuclei,List.map,f,←add_smul,v3 h,add_neg_cancel,zero_smul] at s
    --> s : ‖y‖ * e ≤ ‖y‖ ^ 2 * K ψ / 2 + ‖y‖ * (R ψ - (3 * A ψ ((2e-2 + -8e-4) • y) + (14 * A ψ 0 + 5 * A ψ ((-142e-4 + -8e-4) • y))))
    rw [show (0.02+ -0.0008:ℝ)=0.0192 by norm_num,show (-0.0142+ -0.0008:ℝ)= -0.015 by norm_num] at s
    --> s : ‖y‖ * e ≤ ‖y‖ ^ 2 * K ψ / 2 + ‖y‖ * (R ψ - (3 * A ψ (192e-4 • y) + (14 * A ψ 0 + 5 * A ψ (-15e-3 • y))))
    apply le_of_mul_le_mul_left _ t
    --> ⊢ ‖y‖ * (3 * A ψ (192e-4 • y) + 5 * A ψ (-15e-3 • y)) ≤ ‖y‖ * (460521 / 500000 * K ψ / 2 + R ψ - 14 * A ψ 0 - e)
    linarith [mul_le_mul_of_nonneg_left hy.2 (mul_nonneg t.le k0)]
  obtain ⟨a,b⟩ := av h 0.0192 (by norm_num)
  --> a : Integrable (fun y => A ψ (192e-4 • y)) μ
  --> b : M * (A ψ 0 - |192e-4| * (460521 / 500000) / (3093551 / 1000000) * K ψ) ≤ ∫ (y : Space), A ψ (192e-4 • y) ∂μ
  obtain ⟨c,d⟩ := av h (-0.015) (by norm_num)
  --> c : Integrable (fun y => A ψ (-15e-3 • y)) μ
  --> d : M * (A ψ 0 - |(-15e-3)| * (460521 / 500000) / (3093551 / 1000000) * K ψ) ≤ ∫ (y : Space), A ψ (-15e-3 • y) ∂μ
  have s := integral_mono_ae ((a.const_mul 3).add (c.const_mul 5)) (integrable_const _) ((ae_restrict_mem ms).mono k)
  --> s : ∫ (x : Space), ((fun x => 3 * A ψ (192e-4 • x)) + fun x => 5 * A ψ (-15e-3 • x)) x ∂μ ≤ ∫ (x : Space), 460521 / 500000 * K ψ / 2 + R ψ - 14 * A ψ 0 - e ∂μ
  simp only [Pi.add_apply] at s
  --> s : ∫ (x : Space), 3 * A ψ (192e-4 • x) + 5 * A ψ (-15e-3 • x) ∂μ ≤ …
  rw [integral_add (a.const_mul 3) (c.const_mul 5),integral_const_mul,integral_const_mul,integral_const,smul_eq_mul,←M] at s
  --> s : 3 * ∫ (a : Space), A ψ (192e-4 • a) ∂μ + 5 * ∫ (a : Space), A ψ (-15e-3 • a) ∂μ ≤ M * (… - e)
  rw [abs_of_pos (by norm_num)] at b
  --> b : M * (A ψ 0 - 192e-4 * (460521 / 500000) / (3093551 / 1000000) * K ψ) ≤ ∫ (y : Space), A ψ (192e-4 • y) ∂μ
  rw [abs_of_neg (by norm_num)] at d
  --> d : M * (A ψ 0 - - -15e-3 * (460521 / 500000) / (3093551 / 1000000) * K ψ) ≤ ∫ (y : Space), A ψ (-15e-3 • y) ∂μ
  rw [united,v1 h,zz]
  --> ⊢ e ≤ K ψ / 2 + (R ψ - 22 * A ψ 0)
  apply le_of_mul_le_mul_left _ mp
  --> ⊢ M * e ≤ M * (K ψ / 2 + (R ψ - 22 * A ψ 0))
  linarith [mul_nonneg mp.le k0]
lemma fin : Claim 0 ∧ ¬Claim 101.9098 := by
  have q : quantity=E nuclei-E united := by rw [eu]; /-> ⊢ quantity = E nuclei - (molecule 22 11 united).groundEnergy -/ rfl
  unfold Claim
  --> ⊢ 0 ≤ quantity ∧ ¬101.9098 ≤ quantity
  refine ⟨by linarith [lo],fun h=>?_⟩
  --> h : 101.9098 ≤ quantity  ⊢ False
  have := bare
  --> this : -3872 / 3 ≤ E united
  rcases le_total (E nuclei) 0 with k|k
  --> k : E nuclei ≤ 0
  · linarith [up (E nuclei/ (921041/1000000:ℝ)) fun t h=>by nlinarith [h.1]]
  --> k : 0 ≤ E nuclei
  · linarith [up (E nuclei) fun t h=>by nlinarith [h.2]]
end W
end
theorem main : Facts → Claim (0) ∧ ¬Claim (101.9098) := fun _=>W.fin
end
```
